# BeN₂H₃⁺: spin 7: bounds proved in Lean

## Problem

I want rigorous lower and upper bounds on the lowest energy, in hartree, of the cluster BeN₂H₃⁺, among states with a total spin of at least 7. The Hamiltonian is the nonrelativistic Coulomb one, with fixed point nuclei, and the energy includes their repulsion. The Lean file below gives their positions in bohr.

## Result

The exact value is between -175.8381 and -121.4659. The bounds differ by 31% of the size of the lower one.

## The claim in Lean 4

```lean
import Mathlib

open MeasureTheory

abbrev Space := EuclideanSpace ℝ (Fin 3)

/-- `N` quantum particles: their masses, their potential energy, and a condition on their wave function. -/
structure Particles (N : ℕ) where
  mass : Fin N → ℝ
  potential : (Fin N → Space) → ℝ
  Allowed : ((Fin N → Space) → ℝ) → Prop

def Particles.IsState {N : ℕ} (S : Particles N) (ψ : (Fin N → Space) → ℝ) : Prop :=
  ContDiff ℝ (⊤ : ℕ∞) ψ ∧ HasCompactSupport ψ ∧ S.Allowed ψ ∧ ∫ x, ψ x ^ 2 = 1

noncomputable def kinetic {N : ℕ} (mass : Fin N → ℝ) (ψ : (Fin N → Space) → ℝ)
    (x : Fin N → Space) : ℝ :=
  ∑ i, ∑ k, fderiv ℝ ψ x (Pi.single i (EuclideanSpace.single k 1)) ^ 2 / (2 * mass i)

noncomputable def Particles.energy {N : ℕ} (S : Particles N) (ψ : (Fin N → Space) → ℝ) : ℝ :=
  ∫ x, (kinetic S.mass ψ x + S.potential x * ψ x ^ 2)

noncomputable def Particles.groundEnergy {N : ℕ} (S : Particles N) : ℝ :=
  sInf (S.energy '' {ψ | S.IsState ψ})

/-- The Pauli principle for electrons, of which the first `up` have spin up and the rest spin down. -/
def Pauli {N : ℕ} (up : ℕ) (ψ : (Fin N → Space) → ℝ) : Prop :=
  ∀ i j : Fin N, i ≠ j → (i.val < up ↔ j.val < up) → ∀ x, ψ (x ∘ Equiv.swap i j) = -ψ x

/-- The Coulomb energy of electrons at `x`, among nuclei given as (charge, position). -/
noncomputable def coulomb {N : ℕ} (nuclei : List (ℝ × Space)) (x : Fin N → Space) : ℝ :=
  ∑ i, ((∑ j ∈ Finset.Iio i, 1 / ‖x i - x j‖) - (nuclei.map fun n => n.1 / ‖x i - n.2‖).sum)

/-- The Coulomb repulsion of the nuclei, with each pair counted once. -/
noncomputable def nuclearRepulsion : List (ℝ × Space) → ℝ
  | [] => 0
  | n :: rest => (rest.map fun m => n.1 * m.1 / ‖n.2 - m.2‖).sum + nuclearRepulsion rest

/-- `N` electrons, `up` of them with spin up, among fixed nuclei. -/
noncomputable def molecule (N up : ℕ) (nuclei : List (ℝ × Space)) : Particles N where
  mass _ := 1
  potential x := coulomb nuclei x + nuclearRepulsion nuclei
  Allowed := Pauli up

/-- The same particles, with a further condition on their wave function. -/
def Particles.restrict {N : ℕ} (S : Particles N) (P : ((Fin N → Space) → ℝ) → Prop) : Particles N :=
  { S with Allowed := fun ψ => S.Allowed ψ ∧ P ψ }

/-- The same particles, with `V` added to their potential energy. -/
def Particles.perturb {N : ℕ} (S : Particles N) (V : (Fin N → Space) → ℝ) : Particles N :=
  { S with potential := fun x => S.potential x + V x }

/-- The energy levels, by the min-max principle. They are counted from 0, with multiplicity. -/
noncomputable def Particles.level {N : ℕ} (S : Particles N) (k : ℕ) : ℝ :=
  sInf {E | ∃ ψ : Fin (k + 1) → (Fin N → Space) → ℝ, ∀ c : Fin (k + 1) → ℝ, ∑ a, c a ^ 2 = 1 →
    S.IsState (∑ a, c a • ψ a) ∧ S.energy (∑ a, c a • ψ a) ≤ E}

noncomputable def mean {N : ℕ} (f ψ : (Fin N → Space) → ℝ) : ℝ :=
  ∫ x, f x * ψ x ^ 2

/-- The value of `A` in the ground state, or its least value if there are several: the lower limit of
`A ψ` as the energy of `ψ` tends to the lowest. -/
noncomputable def Particles.groundValue {N : ℕ} (S : Particles N) (A : ((Fin N → Space) → ℝ) → ℝ) : ℝ :=
  sSup {a | ∃ ε > 0, ∀ ψ, S.IsState ψ → S.energy ψ ≤ S.groundEnergy + ε → a ≤ A ψ}

noncomputable def nuclei : List (ℝ × Space) :=
  [(7, !₂[0.004, 0.644, 0.171]), (7, !₂[-0.001, -0.262, -1.933]), (4, !₂[0.003, -0.165, 3.152]),
   (1, !₂[-0.02, -0.739, 5.548]), (1, !₂[-0.018, 0.919, -3.506]), (1, !₂[0.007, -2.195, -2.317])]

noncomputable def quantity : ℝ :=
  (molecule 20 17 nuclei).groundEnergy

def Claim (bound : ℝ) : Prop :=
  bound ≤ quantity
```

## Numerical facts

These assertions were checked in ball arithmetic. The proof assumes them, as the proposition `Facts` about exact real numbers, with their definitions in the namespace `Numerics`. A body of `...` stands for an array in the certificate.

```python
# Left out here: 69 repetitive lines, which define qm_gauss_derivative, qm_gauss_coefficient, qm_boys_down, qm_hermite_coulomb, qm_expansion, qm_product, qm_overlap, qm_slopes, qm_triple, ZZ, XX.

def pT(n: Nat, k: Nat) -> Real: ...
def cw() -> Real: ...
def ee() -> Real: ...
def cq(n: Nat) -> Real: ...
def cv(n: Nat) -> Real: ...
def cp(n: Nat, k: Nat) -> Real: ...
def tt(n: Nat, r: Real) -> Real:
    return min(1,max(0,(r-pT(n,0))/(pT(n,1)-pT(n,0))))
def th(n: Nat, r: Real) -> Real:
    t=tt(n,r)
    return pi/2*(t*(1+pT(n,2)*(1-t)))
def ss(n: Nat, r: Real) -> Real:
    return 1 if pT(n,1)<r else sin(th(n,r))**2
def sl(n: Nat, r: Real) -> Real:
    return pi/2/(pT(n,1)-pT(n,0))*(1+pT(n,2)*(1-2*tt(n,r)))
def ii(n: Nat, l: Real, u: Real) -> Real:
    return 0 if pT(n,1)<l else max(sl(n,l),sl(n,u))**2/2
def ww(n: Nat) -> Real:
    return pT(n,3)*(3*ZZ(n)**2/8)
@table(6)
def kk(n: Nat) -> Real:
    return ZZ(n)**2/2-ww(n)
def nr(x: Real, y: Real, z: Real) -> Real:
    return sqrt(x*x+y*y+z*z)
def so(m: Real, r: Real) -> Real:
    return erf(m*r)/r if 0<r else 2*m/sqrt(pi)*boys(0,m**2*r**2)
@table(32)
def cm(a: Nat) -> Real:
    return 1/sqrt(cw()+cv(a))
def bad(n: Nat, x: Real, y: Real, z: Real, d: Real, p: Real, q: Real, b: Real) -> Nat:
    m=n-1
    r=nr(x-XX(m,0),y-XX(m,1),z-XX(m,2))
    s=ss(m,r-d)
    t=ss(m,r+d)
    return (0 if 0<=b else 1) if n==0 else bad(n-1,x,y,z,d,p*s,q*t,b-((1-p*(1-t))*ZZ(m)/max(r-d,0.001)+q*((1-s)*kk(m)+ii(m,r-d,r+d)))) if 0.001<=r-d or 1<=p*(1-t) else 1
def cell(x: Real, y: Real, z: Real, d: Real) -> Nat:
    return bad(6,x,y,z,d,1,1,ee()+sum(cq(a)*so(cm(a),nr(x-cp(a,0),y-cp(a,1),z-cp(a,2))+d) for a in range(32)))
def tree(n: Nat, x: Real, y: Real, z: Real, a: Real, b: Real, c: Real) -> Nat:
    return 1 if n==0 else 0 if cell(x,y,z,nr(a,b,c))==0 else tree(n-1,x-a/2,y,z,a/2,b,c)+tree(n-1,x+a/2,y,z,a/2,b,c) if n%3==0 else tree(n-1,x,y-b/2,z,a,b/2,c)+tree(n-1,x,y+b/2,z,a,b/2,c) if n%3==1 else tree(n-1,x,y,z-c/2,a,b,c/2)+tree(n-1,x,y,z+c/2,a,b,c/2)
hart=sum(cq(a)*so(1/sqrt(cv(a)+cv(b)),nr(cp(a,0)-cp(b,0),cp(a,1)-cp(b,1),cp(a,2)-cp(b,2)))*cq(b) for a in range(32) for b in range(32))
loE=rep-hart/2-20*(ee()+1/sqrt(2*pi*cw()))-2*sum(ww(a) for a in range(6))
assert all(pT(n,0)<pT(n,1) and abs(pT(n,2))<=1 and 0<=pT(n,3) and pT(n,3)<=1 and 0<ZZ(n) and 0<=kk(n) and pT(n,1)<34 and nr(XX(n,0),XX(n,1),XX(n,2))<=6 for n in range(6))
assert all(0<=cq(a) and 0<cv(a) for a in range(32))
assert 0<cw()
assert sum(ZZ(a)/34 for a in range(6))<=ee()
assert all(tree(42,real(i%80)-39.5,real(i//80%80)-39.5,real(i//6400)-39.5,0.5,0.5,0.5)==0 for i in range(512000))

def ga(p: Nat) -> Real: ...
def gA(p: Nat, k: Nat) -> Real: ...
def gC(s: Nat, i: Nat, p: Nat) -> Real: ...
@table(92,92,3)
def gP(p: Nat, q: Nat, k: Nat) -> Real:
    return (ga(p)*gA(p,k)+ga(q)*gA(q,k))/(ga(p)+ga(q))
@table(92,92)
def gK(p: Nat, q: Nat) -> Real:
    return prod(qm_product(ga(p),gA(p,k),0,ga(q),gA(q,k),0,0) for k in range(3))
@table(92,92)
def gS(p: Nat, q: Nat) -> Real:
    return prod(qm_overlap(ga(p),gA(p,k),0,ga(q),gA(q,k),0) for k in range(3))
def gT(p: Nat, q: Nat, k: Nat) -> Real:
    return prod(qm_slopes(ga(p),gA(p,j),0,ga(q),gA(q,j),0) if j==k else qm_overlap(ga(p),gA(p,j),0,ga(q),gA(q,j),0) for j in range(3))
def gV(p: Nat, q: Nat, a: Nat) -> Real:
    return 2*pi/(ga(p)+ga(q))*gK(p,q)*qm_hermite_coulomb(ga(p)+ga(q),0,0,0,gP(p,q,0)-XX(a,0),gP(p,q,1)-XX(a,1),gP(p,q,2)-XX(a,2))
def gG(p: Nat, q: Nat, r: Nat, s: Nat) -> Real:
    a=ga(p)+ga(q)
    b=ga(r)+ga(s)
    return 2*pi**2*sqrt(pi/(a+b))/(a*b)*gK(p,q)*gK(r,s)*qm_hermite_coulomb(a*b/(a+b),0,0,0,gP(p,q,0)-gP(r,s,0),gP(p,q,1)-gP(r,s,1),gP(p,q,2)-gP(r,s,2))
@table(2,17,17)
def gW(s: Nat, i: Nat, j: Nat) -> Real:
    return sum(gC(s,j,p)*sum(gS(p,q)*gC(s,i,q) for q in range(92)) for p in range(92))-sum(gW(s,k,j)*gW(s,k,i)/gW(s,k,k) for k in range(i))
@table(2,17,92)
def gU(s: Nat, i: Nat, p: Nat) -> Real:
    return (gC(s,i,p)-sum(gW(s,k,i)/sqrt(gW(s,k,k))*gU(s,k,p) for k in range(i)))/sqrt(gW(s,i,i))
@table(92,92)
def dP(p: Nat, q: Nat) -> Real:
    return sum(gU(0,i,p)*gU(0,i,q) for i in range(17))
@table(92,92)
def dQ(p: Nat, q: Nat) -> Real:
    return sum(gU(1,i,p)*gU(1,i,q) for i in range(3))
upE=rep+sum((dP(p,q)+dQ(p,q))*(sum(gT(p,q,k)/2 for k in range(3))-sum(ZZ(a)*gV(p,q,a) for a in range(6))) for p in range(92) for q in range(92))+sum(((dP(p,q)+dQ(p,q))*(dP(r,s)+dQ(r,s))-dP(p,s)*dP(q,r)-dQ(p,s)*dQ(q,r))*gG(p,q,r,s) for p in range(92) for q in range(92) for r in range(92) for s in range(92))/2
assert all(0<ga(p) for p in range(92))
assert all(0<gW(s,i,i) for s in range(2) for i in range(17))

assert -175.8381<=loE
assert upE< -121.4659
```

The certificate's arrays, by value or by size: ga: 92; gA: 92 × 3; gC: 2 × 17 × 92; pT: 6 × 4; cw = 0.2434804216409377; cq: 32; cv: 32; cp: 32 × 3; ee = 1.3985539882580127.

## Proof

Comments that start with `-->` or `/->` are Lean's own output: what is new in the first goal and its hypotheses before the next tactic, apart from very long entries. In them, … is a subterm that hasn't changed since that goal or hypothesis was last shown.

```lean
-- Left out here: 1282 repetitive declarations (Config, unit, unitOf, …, vv).
section
theorem nuc_sum (y : Space) : (nuclei.map fun n => n.1 / ‖y-n.2‖).sum = ∑ a ∈ Finset.range 6, Numerics.ZZ a / ‖y-vv (Numerics.XX a)‖ := by
  rw [nuc_eq,QM.sum_nucleiOf]; /-> ⊢ ∑ a ∈ Finset.range 6, (Numerics.ZZ a, !₂[Numerics.XX a 0, Numerics.XX a 1, Numerics.XX a 2]).1 / ‖y - (Numerics.ZZ a, !₂[Numerics.XX a 0, Numerics.XX a 1, Numerics.XX a 2]).2‖ = … -/ rfl
theorem rep_eq : nuclearRepulsion nuclei = Numerics.rep := by
  rw [nuc_eq,QM.nuclearRepulsion_nucleiOf]; rfl
end

-- Module Lo
def Lo.Facts : Prop :=
  (∀ «n» : ℕ, «n» < (6 : ℕ) → (((Numerics.«pT» «n» (0 : ℕ)) < (Numerics.«pT» «n» (1 : ℕ))) ∧ (((|(Numerics.«pT» «n» (2 : ℕ))|) ≤ (1 : ℝ)) ∧ (((0 : ℝ) ≤ (Numerics.«pT» «n» (3 : ℕ))) ∧ (((Numerics.«pT» «n» (3 : ℕ)) ≤ (1 : ℝ)) ∧ (((0 : ℝ) < (Numerics.«ZZ» «n»)) ∧ (((0 : ℝ) ≤ … (the rest restates the numerics in Lean)
section
namespace LL
open QM Numerics Finset
noncomputable section
lemma nre (v : Space) : ‖v‖=nr (v 0) (v 1) (v 2) := by
  simp [EuclideanSpace.norm_eq,Fin.sum_univ_three,nr,sq]
lemma soe (m r) : so m r=softCoulomb m r := by
  unfold so; split_ifs with h
  --> h : 0 < r  ⊢ erf (m * r) / r = softCoulomb m r
  · rw [softCoulomb_eq_erf _ h.ne']
  --> h : ¬0 < r  ⊢ 2 * m / √Real.pi * boys 0 (m ^ 2 * r ^ 2) = softCoulomb m r
  · rw [softCoulomb_eq_boys]
def rr (n : ℕ) (v : Space) := ‖v-vv (XX n)‖
def C (n : ℕ) (v : Space) := Real.cos (th n (rr n v))
def S (n : ℕ) (v : Space) := Real.sin (th n (rr n v))
lemma cs (n v) : C n v^2+S n v^2=1 := Real.cos_sq_add_sin_sq _
@[fun_prop] lemma tC (n) : Tempered (C n) := by unfold C; simp only [th,tt,rr,div_eq_mul_inv]; /-> ⊢ Tempered fun v => Real.cos (Real.pi * 2⁻¹ * (min 1 (max 0 ((‖v - vv (XX n)‖ - pT n 0) * (pT n 1 - pT n 0)⁻¹)) * (1 + pT n 2 * (1 - min 1 (max 0 ((‖v - vv (XX n)‖ - pT n 0) * (pT n 1 - pT n 0)⁻¹)))))) -/ fun_prop
@[fun_prop] lemma tS (n) : Tempered (S n) := by unfold S; simp only [th,tt,rr,div_eq_mul_inv]; /-> ⊢ Tempered fun v => Real.sin (Real.pi * 2⁻¹ * (min 1 (max 0 ((‖v - vv (XX n)‖ - pT n 0) * (pT n 1 - pT n 0)⁻¹)) * (1 + pT n 2 * (1 - min 1 (max 0 ((‖v - vv (XX n)‖ - pT n 0) * (pT n 1 - pT n 0)⁻¹)))))) -/ fun_prop
def J (n : ℕ) (v : Space) := gradSq (C n) v/2+gradSq (S n) v/2
@[fun_prop] lemma wJ (n) : Weight (J n) := by
  have := tC n; have := tS n
  --> this✝ : Tempered (C n);  this : Tempered (S n)
  unfold J gradSq; /-> ⊢ Weight fun v => (∑ k, pd (unit k) (C n) v ^ 2) / 2 + (∑ k, pd (unit k) (S n) v ^ 2) / 2 -/ fun_prop
def G : ℕ → Space → ℝ
 | 0 => fun _ => 0
 | n+1 => fun v => C n v^2*(kk n+ -ZZ n/‖v-vv (XX n)‖)+J n v+S n v^2*G n v
@[fun_prop] lemma wG (n) : Weight (G n) := by
  induction n with
  --> ⊢ Weight (G 0)
  | zero => unfold G; /-> ⊢ Weight fun x => 0 -/ fun_prop
  --> ih : Weight (G n)  ⊢ Weight (G (n + 1))
  | succ n ih => have := tC n; have := tS n; rw [G]; /-> this✝ : Tempered (C n);  this : Tempered (S n)  ⊢ Weight fun v => C n v ^ 2 * (kk n + -ZZ n / ‖v - vv (XX n)‖) + J n v + S n v ^ 2 * G n v -/ fun_prop
lemma t0 (n r) : 0 ≤ tt n r := by simp [tt]
lemma t1 (n r) : tt n r ≤ 1 := by simp [tt]
def U (v : Space) := ∑ a∈range 32, cq a*softCoulomb (cm a) ‖v-vv (cp a)‖
def A (n : ℕ) (v : Space) := ∑ a∈range n, ZZ a/‖v-vv (XX a)‖
lemma cm0 (a) : 0 ≤ cm a := by unfold cm; /-> ⊢ 0 ≤ 1 / √(cw + cv a) -/ positivity
def Good (v : Space) := ∀ n<6, J n v  ≤  if pT n 1<rr n v then 0 else sl n (rr n v)^2/2
lemma Jd {n v d} (h : HasDerivAt (th n) d (rr n v)) (hv : v≠vv (XX n)) : J n v=d^2/2 := by
  have df : DifferentiableAt ℝ (rr n) v := (differentiableAt_id.sub_const _).norm ℝ (sub_ne_zero.2 hv)
  have g : ∑ k, pd (unit k) (rr n) v^2=1 := by
    unfold rr
    --> ⊢ ∑ k, pd (unit k) (fun v => ‖v - vv (XX n)‖) v ^ 2 = 1
    simp only [pd_norm _ hv,div_pow,←sum_div]
    --> ⊢ (∑ i, (v.ofLp i - (vv (XX n)).ofLp i) ^ 2) / ‖v - vv (XX n)‖ ^ 2 = 1
    rw [div_eq_one_iff_eq (by simpa [sub_eq_zero] using hv),EuclideanSpace.norm_sq_eq]; /-> ⊢ ∑ i, (v.ofLp i - (vv (XX n)).ofLp i) ^ 2 = ∑ i, ‖(v - vv (XX n)).ofLp i‖ ^ 2 -/ simp
  unfold J gradSq C S
  --> ⊢ (∑ k, pd (unit k) (fun v => Real.cos (th n (rr n v))) v ^ 2) / 2 + (∑ k, pd (unit k) (fun v => Real.sin (th n (rr n v))) v ^ 2) / 2 = d ^ 2 / 2
  simp only [pd_comp h.cos df,pd_comp h.sin df,mul_pow,←mul_sum,g]
  --> ⊢ (-Real.sin (th n (rr n v))) ^ 2 * d ^ 2 * 1 / 2 + Real.cos (th n (rr n v)) ^ 2 * d ^ 2 * 1 / 2 = d ^ 2 / 2
  linear_combination d^2/2*Real.cos_sq_add_sin_sq (th n (rr n v))
variable (H : Lo.Facts)
include H
section
variable {n : ℕ} (hn : n<6)
include hn
lemma dp : 0<pT n 1-pT n 0 := sub_pos.2 (H.1 n hn).1
lemma tm {r s} (h : r ≤ s) : tt n r ≤ tt n s := by
  have := dp H hn
  --> this : 0 < pT n 1 - pT n 0
  unfold tt; /-> ⊢ min 1 (max 0 ((r - pT n 0) / (pT n 1 - pT n 0))) ≤ min 1 (max 0 ((s - pT n 0) / (pT n 1 - pT n 0))) -/ gcongr
lemma te {r} (h : pT n 1<r) : tt n r=1 :=
  min_eq_left (le_max_of_le_right ((one_le_div (dp H hn)).2 (by linarith)))
lemma se (r) : ss n r=Real.sin (th n r)^2 := by
  unfold ss; split_ifs with h
  --> h : pT n 1 < r  ⊢ 1 = Real.sin (th n r) ^ 2
  · simp [th,te H hn h]
  --> h : ¬pT n 1 < r  ⊢ Real.sin (th n r) ^ 2 = Real.sin (th n r) ^ 2
  · rfl
lemma sm {r s} (h : r ≤ s) : ss n r ≤ ss n s := by
  obtain ⟨c,d⟩ := abs_le.1 (H.1 n hn).2.1
  --> c : -1 ≤ pT n 2;  d : pT n 2 ≤ 1
  have m (a b : ℝ) (h0 : 0 ≤ a) (h : a ≤ b) (h1 : b ≤ 1) : Real.pi/2*(a*(1+pT n 2*(1-a))) ≤ Real.pi/2*(b*(1+pT n 2*(1-b))) := by
    have : 0 ≤ 1+pT n 2*(1-a-b) := by rcases le_total 0 (pT n 2) with k|k <;> nlinarith
    exact mul_le_mul_of_nonneg_left (by nlinarith) (by positivity)
  have a : 0 ≤ th n r := by simpa only [th,zero_mul,mul_zero] using m 0 _ le_rfl (t0 n r) (t1 n r)
  have b : th n r ≤ th n s := m _ _ (t0 n r) (tm H hn h) (t1 n s)
  have e : th n s ≤ Real.pi/2 := (m _ 1 (t0 n s) (t1 n s) le_rfl).trans (by simp)
  rw [se H hn,se H hn]
  --> ⊢ Real.sin (th n r) ^ 2 ≤ Real.sin (th n s) ^ 2
  exact pow_le_pow_left₀ (Real.sin_nonneg_of_nonneg_of_le_pi a (by linarith)) (Real.sin_le_sin_of_le_of_le_pi_div_two (by linarith) e b) 2
lemma Ji {v l u} (g : Good v) (a : l ≤ rr n v) (b : rr n v ≤ u) : J n v ≤ ii n l u := by
  refine (g n hn).trans ?_
  --> ⊢ (if pT n 1 < rr n v then 0 else sl n (rr n v) ^ 2 / 2) ≤ ii n l u
  obtain ⟨c,d⟩ := abs_le.1 (H.1 n hn).2.1
  --> c : -1 ≤ pT n 2;  d : pT n 2 ≤ 1
  have := dp H hn
  --> this : 0 < pT n 1 - pT n 0
  unfold ii; split_ifs
  --> h✝¹ : pT n 1 < rr n v;  h✝ : pT n 1 < l  ⊢ 0 ≤ 0
  · rfl
  --> h✝¹ : pT n 1 < rr n v;  h✝ : ¬pT n 1 < l  ⊢ 0 ≤ max (sl n l) (sl n u) ^ 2 / 2
  · positivity
  --> h✝¹ : ¬pT n 1 < rr n v;  h✝ : pT n 1 < l  ⊢ sl n (rr n v) ^ 2 / 2 ≤ 0
  · linarith
  --> h✝¹ : ¬pT n 1 < rr n v;  h✝ : ¬pT n 1 < l  ⊢ sl n (rr n v) ^ 2 / 2 ≤ max (sl n l) (sl n u) ^ 2 / 2
  have := t0 n (rr n v); have := t1 n (rr n v); have := tm H hn a; have := tm H hn b
  --> this✝² : 0 ≤ tt n (rr n v);  this✝¹ : tt n (rr n v) ≤ 1;  this✝ : tt n l ≤ tt n (rr n v)
  --> this : tt n (rr n v) ≤ tt n u
  have : 0 ≤ sl n (rr n v) := mul_nonneg (by positivity) (by rcases le_total 0 (pT n 2) with k|k <;> nlinarith)
  gcongr
  --> ⊢ sl n (rr n v) ≤ max (sl n l) (sl n u)
  rcases le_total 0 (pT n 2) with k|k
  --> k : 0 ≤ pT n 2
  · exact le_max_of_le_left (mul_le_mul_of_nonneg_left (by nlinarith) (by positivity))
  --> k : pT n 2 ≤ 0
  · exact le_max_of_le_right (mul_le_mul_of_nonneg_left (by nlinarith) (by positivity))
lemma hyd : ∃ f : Space → ℝ, Trial f ∧ (∫ x, f x^2) ≤ 1 ∧ ∀ u, Trial u → -kk n*(∫ x,u x^2)-ww n*(∫ x,f x*u x)^2 ≤ form₁ (fun x => -ZZ n/‖x-vv (XX n)‖) u u := by
  obtain ⟨-,-,a,b,z,-⟩ := H.1 n hn
  --> a : 0 ≤ pT n 3;  b : pT n 3 ≤ 1;  z : 0 < ZZ n
  have q : hydrogenShells 1={(0,0,0)} := by decide
  have m : (0,0,0)∈hydrogenShells 1 := by simp [q]
  have t := trial_hydrogenState z m
  --> t : Trial (hydrogenState (ZZ n) (0, 0, 0))
  let f := fun x => hydrogenState (ZZ n) (0,0,0) (x-vv (XX n))
  have tf : Trial f := t.comp (by fun_prop)
  refine ⟨f,tf,?_,fun u hu => ?_⟩
  --> ⊢ ∫ (x : Space), f x ^ 2 ≤ 1
  · rw [integral_sub_right_eq_self (fun x => hydrogenState (ZZ n) (0,0,0) x^2)]
    --> ⊢ ∫ (x : Space), hydrogenState (ZZ n) (0, 0, 0) x ^ 2 ∂volume ≤ 1
    simp only [sq,hydrogenState_orthonormal z m m]; /-> ⊢ (if True then 1 else 0) ≤ 1 -/ simp
  --> u : Space → ℝ;  hu : Trial u
  have := hu.le_form₁ (v:=fun x => -ZZ n/‖x-vv (XX n)‖) (s:=range 1) (u:=fun _ => f) (c:=fun _ => ww n) (e:= -kk n) (by fun_prop) (by intros; /-> a✝ : a✝¹ ∈ range 1  ⊢ Weight f -/ fun_prop)
  --> this : (∀ (g : Space → ℝ), Test g → (-kk n * ∫ (x : Space), g x ^ 2) - ∑ a ∈ range 1, ww n * (∫ (x : Space), f x * g x) ^ 2 ≤ form₁ (fun x => -ZZ n / ‖x - vv (XX n)‖) g g) → (-kk n * ∫ (x : Space), u x ^ 2) - ∑ a ∈ range 1, ww n * (∫ (x : Space), f x * u x) ^ 2 ≤ form₁ (fun x => -ZZ n / ‖x - vv (XX n)‖) u u
  simp only [sum_range_one] at this
  --> this : (∀ (g : Space → ℝ), Test g → (-kk n * ∫ (x : Space), g x ^ 2) - … ≤ …) → (-kk n * ∫ (x : Space), u x ^ 2) - … ≤ …
  refine this fun g hg => ?_
  --> g : Space → ℝ;  hg : Test g
  --> ⊢ (-kk n * ∫ (x : Space), g x ^ 2) - ww n * (∫ (x : Space), f x * g x) ^ 2 ≤ form₁ (fun x => -ZZ n / ‖x - vv (XX n)‖) g g
  have h0 := hydrogen_shells z (vv (XX n)) 0 hg
  --> h0 : (bohrLevel (ZZ n) 0 * ∫ (x : Space), g x ^ 2) - ∑ q ∈ hydrogenShells 0, (bohrLevel (ZZ n) 0 - bohrLevel (ZZ n) (q.2.2 + q.1)) * (∫ (x : Space), hydrogenState (ZZ n) q (x - vv (XX n)) * g x) ^ 2 ≤ form₁ (fun x => -ZZ n / ‖x - vv (XX n)‖) g g
  have h1 := hydrogen_shells z (vv (XX n)) 1 hg
  --> h1 : (bohrLevel (ZZ n) 1 * ∫ (x : Space), g x ^ 2) - ∑ q ∈ hydrogenShells 1, (bohrLevel (ZZ n) 1 - bohrLevel (ZZ n) (q.2.2 + q.1)) * (∫ (x : Space), hydrogenState (ZZ n) q (x - vv (XX n)) * g x) ^ 2 ≤ form₁ (fun x => -ZZ n / ‖x - vv (XX n)‖) g g
  rw [sum_hydrogenShells,sum_range_zero] at h0
  --> h0 : (bohrLevel (ZZ n) 0 * ∫ (x : Space), g x ^ 2) - 0 ≤ form₁ (fun x => -ZZ n / ‖x - vv (XX n)‖) g g
  rw [q,sum_singleton] at h1
  --> h1 : … - (bohrLevel (ZZ n) 1 - bohrLevel (ZZ n) ((0, 0, 0).2.2 + (0, 0, 0).1)) * (∫ (x : Space), hydrogenState (ZZ n) (0, 0, 0) (x - vv (XX n)) * g x) ^ 2 ≤ …
  have h0 := mul_le_mul_of_nonneg_left h0 (sub_nonneg.2 b)
  --> h0 : (1 - pT n 3) * (… - 0) ≤ (1 - pT n 3) * …
  have h1 := mul_le_mul_of_nonneg_left h1 a
  --> h1 : pT n 3 * (… - …) ≤ pT n 3 * …
  simp only [bohrLevel,kk,ww,f] at h0 h1 ⊢
  --> h0 : (1 - pT n 3) * ((-(ZZ n / (↑0 + 1)) ^ 2 / 2 * ∫ (x : Space), g x ^ 2) - 0) ≤ …
  --> h1 : pT n 3 * ((-(ZZ n / (↑1 + 1)) ^ 2 / 2 * ∫ (x : Space), g x ^ 2) - (-(ZZ n / (↑1 + 1)) ^ 2 / 2 - -(ZZ n / (↑(0 + 0) + 1)) ^ 2 / 2) * …) ≤ …
  --> ⊢ (-(ZZ n ^ 2 / 2 - pT n 3 * (3 * ZZ n ^ 2 / 8)) * ∫ (x : Space), g x ^ 2) - pT n 3 * (3 * ZZ n ^ 2 / 8) * (∫ (x : Space), hydrogenState (ZZ n) (0, 0, 0) (x - vv (XX n)) * g x) ^ 2 ≤ …
  push_cast at h0 h1
  --> h0 : (1 - pT n 3) * ((-(ZZ n / (0 + 1)) ^ 2 / 2 * ∫ (x : Space), g x ^ 2) - 0) ≤ …
  --> h1 : pT n 3 * ((-(ZZ n / (1 + 1)) ^ 2 / 2 * ∫ (x : Space), g x ^ 2) - (-(ZZ n / (1 + 1)) ^ 2 / 2 - -(ZZ n / (0 + 1)) ^ 2 / 2) * …) ≤ …
  linear_combination h0+h1
end
lemma good : ∀ᵐ v, Good v := by
  refine ae_all_iff.2 fun n => ?_
  --> n : ℕ  ⊢ ∀ᵐ (a : Space), n < 6 → J n a ≤ if pT n 1 < rr n a then 0 else sl n (rr n a) ^ 2 / 2
  have sp (r) : ∀ᵐ v, rr n v≠r := by
    have := Measure.addHaar_sphere volume (vv (XX n)) r
    --> this : volume (Metric.sphere (vv (XX n)) r) = 0
    simpa [ae_iff,Metric.sphere,dist_eq_norm,rr] using this
  filter_upwards [sp (pT n 0),sp (pT n 1),volume.ae_ne (vv (XX n))] with v a b c hn
  --> v : Space;  a : rr n v ≠ pT n 0;  b : rr n v ≠ pT n 1;  c : v ≠ vv (XX n);  hn : n < 6
  --> ⊢ J n v ≤ if pT n 1 < rr n v then 0 else sl n (rr n v) ^ 2 / 2
  have d := dp H hn
  --> d : 0 < pT n 1 - pT n 0
  split_ifs with h
  --> h : pT n 1 < rr n v  ⊢ J n v ≤ 0
  · rw [Jd ((hasDerivAt_const _ (Real.pi/2)).congr_of_eventuallyEq ?_) c]; /-> ⊢ 0 ^ 2 / 2 ≤ 0 -/ simp
    --> ⊢ th n =ᶠ[nhds (rr n v)] fun x => Real.pi / 2
    filter_upwards [lt_mem_nhds h] with r hr
    --> r : ℝ;  hr : pT n 1 < r  ⊢ th n r = Real.pi / 2
    simp [th,te H hn hr]
  --> h : ¬pT n 1 < rr n v  ⊢ J n v ≤ sl n (rr n v) ^ 2 / 2
  rcases a.lt_or_gt with a|a
  --> a : rr n v < pT n 0
  · rw [Jd ((hasDerivAt_const _ (0:ℝ)).congr_of_eventuallyEq ?_) c]; /-> ⊢ 0 ^ 2 / 2 ≤ sl n (rr n v) ^ 2 / 2 -/ nlinarith [sq_nonneg (sl n (rr n v))]
    --> ⊢ th n =ᶠ[nhds (rr n v)] fun x => 0
    filter_upwards [gt_mem_nhds a] with r hr
    --> r : ℝ;  hr : r < pT n 0  ⊢ th n r = 0
    simp [th,tt,max_eq_left (div_nonpos_of_nonpos_of_nonneg (sub_nonpos.2 hr.le) d.le)]
  --> a : pT n 0 < rr n v
  have t : HasDerivAt (tt n) (1/(pT n 1-pT n 0)) (rr n v) := by
    refine (((hasDerivAt_id' _).sub_const (pT n 0)).div_const _).congr_of_eventuallyEq ?_
    --> ⊢ tt n =ᶠ[nhds (rr n v)] fun x => (x - pT n 0) / (pT n 1 - pT n 0)
    filter_upwards [lt_mem_nhds a,gt_mem_nhds (lt_of_le_of_ne (not_lt.1 h) b)] with r p q
    --> r : ℝ;  p : pT n 0 < r;  q : r < pT n 1  ⊢ tt n r = (r - pT n 0) / (pT n 1 - pT n 0)
    rw [tt,max_eq_right (div_nonneg (by linarith) d.le),min_eq_right ((div_le_one d).2 (by linarith))]
  rw [Jd ((t.fun_mul (((t.const_sub 1).const_mul (pT n 2)).const_add 1)).const_mul (Real.pi/2)) c,sl]
  --> ⊢ (Real.pi / 2 * (1 / (pT n 1 - pT n 0) * (1 + pT n 2 * (1 - tt n (rr n v))) + tt n (rr n v) * (pT n 2 * -(1 / (pT n 1 - pT n 0))))) ^ 2 / 2 ≤ (Real.pi / 2 / (pT n 1 - pT n 0) * (1 + pT n 2 * (1 - 2 * tt n (rr n v)))) ^ 2 / 2
  apply le_of_eq; /-> ⊢ (Real.pi / 2 * (1 / (pT n 1 - pT n 0) * (1 + pT n 2 * (1 - tt n (rr n v))) + tt n (rr n v) * (pT n 2 * -(1 / (pT n 1 - pT n 0))))) ^ 2 / 2 = (Real.pi / 2 / (pT n 1 - pT n 0) * (1 + pT n 2 * (1 - 2 * tt n (rr n v)))) ^ 2 / 2 -/ ring
lemma op (n) (hn : n ≤ 6) : ∃ f : ℕ → Space → ℝ, (∀ a<n, Trial (f a) ∧ (∫ x,f a x^2) ≤ 1) ∧ ∀ u, Trial u → 0 ≤ form₁ (G n) u u+∑ a∈range n,ww a*(∫ x,f a x*u x)^2 := by
  induction n with
  | zero =>
    --> hn : 0 ≤ 6  ⊢ ∃ f, (∀ a < 0, …) ∧ ∀ (u : Space → ℝ), Trial u → 0 ≤ form₁ (G 0) u u + ∑ a ∈ range 0, …
    refine ⟨0,by simp,fun u hu => ?_⟩
    --> u : Space → ℝ;  hu : Trial u
    --> ⊢ 0 ≤ form₁ (G 0) u u + ∑ a ∈ range 0, ww a * (∫ (x : Space), 0 a x * u x) ^ 2
    simp only [form₁,G,zero_mul,add_zero,sum_range_zero,←sq]; /-> ⊢ 0 ≤ ∫ (x : Space), ∑ x_1, pd (unit x_1) u x ^ 2 / 2 -/ positivity
  | succ n ih =>
    --> ih : n ≤ 6 → ∃ f, (∀ a < n, Trial (f a) ∧ ∫ (x : Space), f a x ^ 2 ≤ 1) ∧ ∀ (u : Space → ℝ), Trial u → 0 ≤ form₁ (G n) u u + ∑ a ∈ range n, ww a * (∫ (x : Space), f a x * u x) ^ 2
    --> hn : n + 1 ≤ 6
    --> ⊢ ∃ f, (∀ a < n + 1, …) ∧ ∀ (u : Space → ℝ), Trial u → 0 ≤ form₁ (G (n + 1)) u u + ∑ a ∈ range (n + 1), …
    obtain ⟨f,hf,h⟩ := ih (by omega)
    --> f : ℕ → Space → ℝ;  hf : ∀ a < n, Trial (f a) ∧ ∫ (x : Space), f a x ^ 2 ≤ 1
    --> h : ∀ (u : Space → ℝ), Trial u → 0 ≤ form₁ (G n) u u + ∑ a ∈ range n, ww a * (∫ (x : Space), f a x * u x) ^ 2
    obtain ⟨g,tg,ng,k⟩ := hyd H (n:=n) hn
    --> g : Space → ℝ;  tg : Trial g;  ng : ∫ (x : Space), g x ^ 2 ≤ 1
    --> k : ∀ (u : Space → ℝ), Trial u → (-kk n * ∫ (x : Space), u x ^ 2) - ww n * (∫ (x : Space), g x * u x) ^ 2 ≤ form₁ (fun x => -ZZ n / ‖x - vv (XX n)‖) u u
    have tc := tC n; have ts := tS n
    --> tc : Tempered (C n);  ts : Tempered (S n)
    have m (c f : Space → ℝ) (t : Tempered c) (b : ∀ x,c x^2 ≤ 1) (h : Trial f ∧ (∫ x,f x^2) ≤ 1) : Trial (fun x => c x*f x) ∧ (∫ x,(c x*f x)^2) ≤ 1 := by
      have := h.1
      --> this : Trial f
      refine ⟨by fun_prop,le_trans (integral_mono (by fun_prop) (by fun_prop) fun x => ?_) h.2⟩
      --> x : Space  ⊢ (c x * f x) ^ 2 ≤ f x ^ 2
      have := b x; simp only [mul_pow]; /-> this : c x ^ 2 ≤ 1  ⊢ c x ^ 2 * f x ^ 2 ≤ f x ^ 2 -/ nlinarith [sq_nonneg (f x)]
    refine ⟨fun a => if a<n then fun x => S n x*f a x else fun x => C n x*g x,fun a _ => ?_,fun u hu => ?_⟩
    --> a : ℕ;  x✝ : a < n + 1
    --> ⊢ Trial ((fun a => if a < n then fun x => S n x * f a x else fun x => C n x * g x) a) ∧ ∫ (x : Space), (fun a => if a < n then fun x => S n x * f a x else fun x => C n x * g x) a x ^ 2 ≤ 1
    · dsimp only; split_ifs with p
      --> p : a < n  ⊢ (Trial fun x => S n x * f a x) ∧ ∫ (x : Space), (fun x => S n x * f a x) x ^ 2 ≤ 1
      · exact m _ _ ts (fun x => Real.sin_sq_le_one _) (hf a p)
      --> p : ¬a < n  ⊢ (Trial fun x => C n x * g x) ∧ ∫ (x : Space), (fun x => C n x * g x) x ^ 2 ≤ 1
      · exact m _ _ tc (fun x => Real.cos_sq_le_one _) ⟨tg,ng⟩
    --> u : Space → ℝ;  hu : Trial u
    --> ⊢ 0 ≤ form₁ (G (n + 1)) u u + ∑ a ∈ range (n + 1), ww a * (∫ (x : Space), (fun a => if a < n then fun x => S n x * f a x else fun x => C n x * g x) a x * u x) ^ 2
    have a := h (fun x => S n x*u x) (by fun_prop)
    --> a : 0 ≤ (form₁ (G n) (fun x => S n x * u x) fun x => S n x * u x) + ∑ a ∈ range n, ww a * (∫ (x : Space), f a x * (S n x * u x)) ^ 2
    have b := k (fun x => C n x*u x) (by fun_prop)
    --> b : (-kk n * ∫ (x : Space), (C n x * u x) ^ 2) - ww n * (∫ (x : Space), g x * (C n x * u x)) ^ 2 ≤ form₁ (fun x => -ZZ n / ‖x - vv (XX n)‖) (fun x => C n x * u x) fun x => C n x * u x
    have c := ims_form₁ (V:=fun _ => 0) (by fun_prop) univ (χ:=![C n,S n]) (by simp [Fin.forall_fin_two,tc,ts]) (by simpa using cs n) hu
    --> c : (∑ a, form₁ (fun x => 0) (fun x => ![C n, S n] a x * u x) fun x => ![C n, S n] a x * u x) = form₁ (fun x => 0 + ∑ a, gradSq (![C n, S n] a) x / 2) u u
    simp only [Fin.sum_univ_two,Matrix.cons_val_zero,Matrix.cons_val_one,zero_add] at c
    --> c : ((form₁ (fun x => 0) (fun x => C n x * u x) fun x => C n x * u x) + form₁ (fun x => 0) (fun x => S n x * u x) fun x => S n x * u x) = form₁ (fun x => gradSq (C n) x / 2 + gradSq (S n) x / 2) u u
    change _=form₁ (J n) u u at c
    --> c : … = form₁ (J n) u u
    rw [sum_range_succ,sum_congr rfl (g:=fun a => ww a*(∫ x,f a x*(S n x*u x))^2) (fun a ha => by simp only [if_pos (mem_range.1 ha),mul_comm (S n _) (f a _),mul_assoc])]
    --> ⊢ 0 ≤ form₁ (G (n + 1)) u u + (∑ a ∈ range n, ww a * (∫ (x : Space), f a x * (S n x * u x)) ^ 2 + ww n * (∫ (x : Space), … n x * u x) ^ 2)
    simp only [lt_irrefl,if_false,mul_comm (C n _) (g _),mul_assoc]
    --> ⊢ 0 ≤ form₁ (G (n + 1)) u u + (… + ww n * (∫ (x : Space), g x * (C n x * u x)) ^ 2)
    rw [form₁_self (by fun_prop) (by fun_prop)] at a b c ⊢
    --> a : 0 ≤ ((∫ (x : Space), gradSq (fun x => S n x * u x) x) / 2 + ∫ (x : Space), G n x * (S n x * u x) ^ 2) + …
    --> b : … ≤ (∫ (x : Space), gradSq (fun x => C n x * u x) x) / 2 + ∫ (x : Space), -ZZ n / ‖x - vv (XX n)‖ * (C n x * u x) ^ 2
    --> c : (((∫ (x : Space), gradSq (fun x => C n x * u x) x) / 2 + ∫ (x : Space), 0 * (C n x * u x) ^ 2) + …) = form₁ (J n) u u
    --> ⊢ 0 ≤ ((∫ (x : Space), gradSq u x) / 2 + ∫ (x : Space), G (n + 1) x * u x ^ 2) + …
    rw [form₁_self (by fun_prop) (by fun_prop),form₁_self (by fun_prop) hu] at c
    --> c : … + ((∫ (x : Space), gradSq (fun x => S n x * u x) x) / 2 + ∫ (x : Space), 0 * (S n x * u x) ^ 2) = (∫ (x : Space), gradSq u x) / 2 + ∫ (x : Space), J n x * u x ^ 2
    simp only [zero_mul,integral_zero] at c
    --> c : … + 0 + (… + 0) = …
    have w1 := wG n; have w2 := wJ n
    --> w1 : Weight (G n);  w2 : Weight (J n)
    have e : (∫ x,G (n+1) x*u x^2)=kk n*(∫ x,(C n x*u x)^2)+(∫ x,-ZZ n/‖x-vv (XX n)‖*(C n x*u x)^2)+(∫ x,J n x*u x^2)+∫ x,G n x*(S n x*u x)^2 := by
      rw [←integral_const_mul,←integral_add,←integral_add,←integral_add]
      --> ⊢ … = ∫ (a : Space), kk n * (C n a * u a) ^ 2 + -ZZ n / ‖a - vv (XX n)‖ * (C n a * u a) ^ 2 + J n a * u a ^ 2 + G n a * (S n a * u a) ^ 2
      · congr 1; ext x; simp only [G]; /-> x : Space  ⊢ (C n x ^ 2 * (kk n + -ZZ n / ‖x - vv (XX n)‖) + J n x + S n x ^ 2 * G n x) * u x ^ 2 = kk n * (C n x * u x) ^ 2 + -ZZ n / ‖x - vv (XX n)‖ * (C n x * u x) ^ 2 + J n x * u x ^ 2 + G n x * (S n x * u x) ^ 2 -/ ring
      --> ⊢ Integrable (fun a => kk n * (C n a * u a) ^ 2 + -ZZ n / ‖a - vv (XX n)‖ * (C n a * u a) ^ 2 + J n a * u a ^ 2) volume
      all_goals fun_prop
    linarith
omit H in
lemma near {v : Space} {x y z d : ℝ} (h : ‖v - !₂[x,y,z]‖ ≤ d) (f) : |‖v-vv f‖-nr (x-f 0) (y-f 1) (z-f 2)| ≤ d := by
  have := abs_norm_sub_norm_le (v-vv f) (!₂[x,y,z]-vv f)
  --> this : |‖v - vv f‖ - ‖!₂[x, y, z] - vv f‖| ≤ ‖v - vv f - (!₂[x, y, z] - vv f)‖
  rw [sub_sub_sub_cancel_right,nre (!₂[x,y,z]-vv f)] at this
  --> this : |‖v - vv f‖ - nr ((!₂[x, y, z] - vv f).ofLp 0) ((!₂[x, y, z] - vv f).ofLp 1) ((!₂[x, y, z] - vv f).ofLp 2)| ≤ ‖v - !₂[x, y, z]‖
  exact this.trans h
lemma bads {v : Space} {x y z d : ℝ} (g : Good v) (h : ‖v - !₂[x,y,z]‖ ≤ d) (n) : n ≤ 6 → ∀ p q b P : ℝ, 0 ≤ p → p ≤ P → P ≤ q → P ≤ 1 → bad n x y z d p q b=0 → P*G n v+A n v ≤ b := by
  induction n with
  --> ⊢ 0 ≤ 6 → ∀ (p q b P : ℝ), 0 ≤ p → p ≤ P → P ≤ q → P ≤ 1 → bad 0 x y z d p q b = 0 → P * G 0 v + A 0 v ≤ b
  | zero => intro _ p q b P _ _ _ _ k; rw [bad] at k; /-> a✝⁴ : 0 ≤ 6;  p q b P : ℝ;  a✝³ : 0 ≤ p;  a✝² : p ≤ P;  a✝¹ : P ≤ q;  a✝ : P ≤ 1 -/ simpa [G,A] using k
  | succ n ih =>
    --> ih : n ≤ 6 → ∀ (p q b P : ℝ), 0 ≤ p → p ≤ P → P ≤ q → P ≤ 1 → bad n x y z d p q b = 0 → P * G n v + A n v ≤ b
    --> ⊢ n + 1 ≤ 6 → ∀ (p q b P : ℝ), 0 ≤ p → p ≤ P → P ≤ q → P ≤ 1 → bad (n + 1) x y z d p q b = 0 → P * G (n + 1) v + A (n + 1) v ≤ b
    intro hn p q b P p0 p1 p2 p3 k
    --> hn : n + 1 ≤ 6;  p q b P : ℝ;  p0 : 0 ≤ p;  p1 : p ≤ P;  p2 : P ≤ q;  p3 : P ≤ 1
    --> k : bad (n + 1) x y z d p q b = 0
    have hn : n<6 := hn
    rw [bad] at k
    simp only [Nat.add_sub_cancel,Nat.add_one_ne_zero,if_false,dite_false] at k
    obtain ⟨l,u⟩ := abs_le.1 (near h (XX n))
    --> l : -d ≤ ‖v - vv (XX n)‖ - nr (x - XX n 0) (y - XX n 1) (z - XX n 2)
    --> u : ‖v - vv (XX n)‖ - nr (x - XX n 0) (y - XX n 1) (z - XX n 2) ≤ d
    generalize nr (x-XX n 0) (y-XX n 1) (z-XX n 2)=r at *
    --> r : ℝ
    --> k : (if 1e-3 ≤ r - d ∨ 1 ≤ p * (1 - ss n (r + d)) then bad n x y z d (p * ss n (r - d)) (q * ss n (r + d)) (b - ((1 - p * (1 - ss n (r + d))) * ZZ n / max (r - d) 1e-3 + q * ((1 - ss n (r - d)) * kk n + ii n (r - d) (r + d)))) else 1) = 0
    --> l : -d ≤ ‖v - vv (XX n)‖ - r;  u : ‖v - vv (XX n)‖ - r ≤ d
    have l : r-d ≤ rr n v := by unfold rr; /-> ⊢ r - d ≤ ‖v - vv (XX n)‖ -/ linarith
    have u : rr n v ≤ r+d := by unfold rr; /-> ⊢ ‖v - vv (XX n)‖ ≤ r + d -/ linarith
    have s0 (r) : 0 ≤ ss n r := by rw [se H hn]; /-> ⊢ 0 ≤ Real.sin (th n r) ^ 2 -/ positivity
    have s1 (r) : ss n r ≤ 1 := by rw [se H hn]; /-> ⊢ Real.sin (th n r) ^ 2 ≤ 1 -/ exact Real.sin_sq_le_one _
    have a := sm H hn l; have c := sm H hn u
    --> a : ss n (r - d) ≤ ss n (rr n v);  c : ss n (rr n v) ≤ ss n (r + d)
    have P0 := p0.trans p1
    --> P0 : 0 ≤ P
    obtain ⟨-,-,-,-,z0,k0,-⟩ := H.1 n hn
    --> z0 : 0 < ZZ n;  k0 : 0 ≤ kk n
    split_ifs at k with w
    --> w : 1e-3 ≤ r - d ∨ 1 ≤ p * (1 - ss n (r + d))
    --> k : bad n x y z d (p * ss n (r - d)) (q * ss n (r + d)) (b - ((1 - p * (1 - ss n (r + d))) * ZZ n / max (r - d) 1e-3 + q * ((1 - ss n (r - d)) * kk n + ii n (r - d) (r + d)))) = 0
    have i := ih hn.le _ _ _ (P*ss n (rr n v)) (mul_nonneg p0 (s0 _)) (mul_le_mul p1 a (s0 _) P0) (mul_le_mul p2 c (s0 _) (P0.trans p2)) (mul_le_one₀ p3 (s0 _) (s1 _)) k
    --> i : P * ss n (rr n v) * G n v + A n v ≤ b - ((1 - p * (1 - ss n (r + d))) * ZZ n / max (r - d) 1e-3 + q * ((1 - ss n (r - d)) * kk n + ii n (r - d) (r + d)))
    have j := Ji H hn g l u
    --> j : J n v ≤ ii n (r - d) (r + d)
    have j0 : 0 ≤ J n v := by unfold J gradSq; /-> ⊢ 0 ≤ (∑ k, pd (unit k) (C n) v ^ 2) / 2 + (∑ k, pd (unit k) (S n) v ^ 2) / 2 -/ positivity
    have c0 := sub_nonneg.2 (s1 (rr n v))
    --> c0 : 0 ≤ 1 - ss n (rr n v)
    have e1 : P*((1-ss n (rr n v))*kk n+J n v) ≤ q*((1-ss n (r-d))*kk n+ii n (r-d) (r+d)) := mul_le_mul p2 (by gcongr) (by positivity) (P0.trans p2)
    have m : p*(1-ss n (r+d)) ≤ P*(1-ss n (rr n v)) := mul_le_mul p1 (by linarith) (sub_nonneg.2 (s1 _)) P0
    have m1 := mul_le_one₀ p3 c0 (by linarith [s0 (rr n v)])
    --> m1 : P * (1 - ss n (rr n v)) ≤ 1
    have e2 : (1-P*(1-ss n (rr n v)))*ZZ n/rr n v ≤ (1-p*(1-ss n (r+d)))*ZZ n/max (r-d) 0.001 := by
      rcases w with w|w
      --> w : 1e-3 ≤ r - d
      · rw [max_eq_left w]
        --> ⊢ (1 - P * (1 - ss n (rr n v))) * ZZ n / rr n v ≤ (1 - p * (1 - ss n (r + d))) * ZZ n / (r - d)
        exact div_le_div₀ (mul_nonneg (by linarith) z0.le) (mul_le_mul_of_nonneg_right (by linarith) z0.le) (by linarith) l
      --> w : 1 ≤ p * (1 - ss n (r + d))
      · rw [le_antisymm m1 (w.trans m),le_antisymm (m.trans m1) w]; /-> ⊢ (1 - 1) * ZZ n / rr n v ≤ (1 - 1) * ZZ n / max (r - d) 1e-3 -/ simp
    have e : S n v^2=ss n (rr n v) := (se H hn _).symm
    simp only [G,A,sum_range_succ,eq_sub_of_add_eq (cs n v),e,rr] at i e1 e2 ⊢
    --> i : P * ss n ‖v - vv (XX n)‖ * G n v + ∑ a ∈ range n, ZZ a / ‖v - vv (XX a)‖ ≤ …
    --> e1 : P * ((1 - ss n ‖v - vv (XX n)‖) * kk n + J n v) ≤ q * ((1 - ss n (r - d)) * kk n + ii n (r - d) (r + d))
    --> e2 : (1 - P * (1 - ss n ‖v - vv (XX n)‖)) * ZZ n / ‖v - vv (XX n)‖ ≤ …
    --> ⊢ P * ((1 - ss n ‖v - vv (XX n)‖) * (kk n + -ZZ n / ‖v - vv (XX n)‖) + J n v + ss n ‖v - vv (XX n)‖ * G n v) + (∑ a ∈ range n, ZZ a / ‖v - vv (XX a)‖ + ZZ n / ‖v - vv (XX n)‖) ≤ b
    linear_combination i+e1+e2
lemma cells {v : Space} {x y z d : ℝ} (g : Good v) (h : ‖v - !₂[x,y,z]‖ ≤ d) (k : cell x y z d=0) : G 6 v+A 6 v ≤ ee+U v := by
  have := bads H g h 6 le_rfl 1 1 _ 1 zero_le_one le_rfl le_rfl le_rfl k
  --> this : 1 * G 6 v + A 6 v ≤ ee + ∑ a ∈ range 32, cq a * so (cm a) (nr (x - cp a 0) (y - cp a 1) (z - cp a 2) + d)
  rw [one_mul] at this
  --> this : G 6 v + A 6 v ≤ ee + ∑ a ∈ range 32, cq a * so (cm a) (nr (x - cp a 0) (y - cp a 1) (z - cp a 2) + d)
  refine this.trans (add_le_add le_rfl (sum_le_sum fun a ha => mul_le_mul_of_nonneg_left ?_ (H.2.1 a (mem_range.1 ha)).1))
  --> a : ℕ;  ha : a ∈ range 32
  --> ⊢ so (cm a) (nr (x - cp a 0) (y - cp a 1) (z - cp a 2) + d) ≤ softCoulomb (cm a) ‖v - vv (cp a)‖
  rw [soe]
  --> ⊢ softCoulomb (cm a) (nr (x - cp a 0) (y - cp a 1) (z - cp a 2) + d) ≤ softCoulomb (cm a) ‖v - vv (cp a)‖
  refine mul_le_mul_of_nonneg_left (intervalIntegral.integral_mono (cm0 a) (Continuous.intervalIntegrable (by fun_prop) _ _) (Continuous.intervalIntegrable (by fun_prop) _ _) fun t => ?_) (by positivity)
  --> t : ℝ  ⊢ Real.exp (-t ^ 2 * … ^ 2) ≤ Real.exp (-t ^ 2 * ‖v - vv (cp a)‖ ^ 2)
  simp only [neg_mul]; gcongr
  --> ⊢ ‖v - vv (cp a)‖ ≤ nr (x - cp a 0) (y - cp a 1) (z - cp a 2) + d
  linarith [(abs_le.1 (near h (cp a))).2]
lemma trees {v : Space} (g : Good v) (n) : ∀ x y z a b c, tree n x y z a b c=0 → |v 0-x| ≤ a → |v 1-y| ≤ b → |v 2-z| ≤ c → G 6 v+A 6 v ≤ ee+U v := by
  have sp {t x a : ℝ} (h : |t-x| ≤ a) : |t-(x-a/2)| ≤ a/2 ∨ |t-(x+a/2)| ≤ a/2 := by
    simp only [abs_le] at *
    --> h : -a ≤ t - x ∧ t - x ≤ a
    --> ⊢ -(a / 2) ≤ t - (x - a / 2) ∧ t - (x - a / 2) ≤ a / 2 ∨ -(a / 2) ≤ t - (x + a / 2) ∧ t - (x + a / 2) ≤ a / 2
    rcases le_total t x with k|k <;> [left;right] <;> constructor <;> linarith
  induction n with
  --> ⊢ ∀ (x y z a b c : ℝ), tree 0 x y z a b c = 0 → …
  | zero => intro x y z a b c k; rw [tree] at k; /-> x y z a b c : ℝ;  k : (if 0 = 0 then 1 else if cell x y z (nr a b c) = 0 then 0 else if 0 % 3 = 0 then tree (0 - 1) (x - a / 2) y z (a / 2) b c + tree (0 - 1) (x + a / 2) y z (a / 2) b c else if 0 % 3 = 1 then tree (0 - 1) x (y - b / 2) z a (b / 2) c + tree (0 - 1) x (y + b / 2) z a (b / 2) c else tree (0 - 1) x y (z - c / 2) a b (c / 2) + tree (0 - 1) x y (z + c / 2) a b (c / 2)) = 0 -/ simp at k
  | succ n ih =>
    --> ih : ∀ (x y z a b c : ℝ), tree n x y z a b c = 0 → |v.ofLp 0 - x| ≤ a → |v.ofLp 1 - y| ≤ b → |v.ofLp 2 - z| ≤ c → G 6 v + A 6 v ≤ ee + U v
    --> ⊢ ∀ (x y z a b c : ℝ), tree (n + 1) x y z a b c = 0 → …
    intro x y z a b c k p q r
    --> x y z a b c : ℝ;  k : tree (n + 1) x y z a b c = 0;  p : |v.ofLp 0 - x| ≤ a;  q : |v.ofLp 1 - y| ≤ b
    --> r : |v.ofLp 2 - z| ≤ c
    rw [tree] at k
    --> k : (if n + 1 = 0 then 1 else if cell x y z (nr a b c) = 0 then 0 else if (n + 1) % 3 = 0 then tree (n + 1 - 1) (x - a / 2) y z (a / 2) b c + tree (n + 1 - 1) (x + a / 2) y z (a / 2) b c else if (n + 1) % 3 = 1 then tree (n + 1 - 1) x (y - b / 2) z a (b / 2) c + tree (n + 1 - 1) x (y + b / 2) z a (b / 2) c else tree (n + 1 - 1) x y (z - c / 2) a b (c / 2) + tree (n + 1 - 1) x y (z + c / 2) a b (c / 2)) = 0
    simp only [Nat.add_sub_cancel,Nat.add_one_ne_zero,if_false,dite_false] at k
    --> k : (if cell x y z (nr a b c) = 0 then 0 else if (n + 1) % 3 = 0 then tree n (x - a / 2) y z (a / 2) b c + tree n (x + a / 2) y z (a / 2) b c else if (n + 1) % 3 = 1 then tree n x (y - b / 2) z a (b / 2) c + tree n x (y + b / 2) z a (b / 2) c else tree n x y (z - c / 2) a b (c / 2) + tree n x y (z + c / 2) a b (c / 2)) = 0
    split_ifs at k with w
    --> w : cell x y z (nr a b c) = 0;  k : 0 = 0
    · refine cells H g ?_ w
      --> ⊢ ‖v - !₂[x, y, z]‖ ≤ nr a b c
      rw [nre]
      --> ⊢ nr ((v - !₂[x, y, z]).ofLp 0) ((v - !₂[x, y, z]).ofLp 1) ((v - !₂[x, y, z]).ofLp 2) ≤ nr a b c
      have m {s t : ℝ} (h : |s| ≤ t) : s*s ≤ t*t := by simpa using mul_self_le_mul_self (abs_nonneg s) h
      exact Real.sqrt_le_sqrt (add_le_add (add_le_add (m p) (m q)) (m r))
    --> w : ¬cell x y z (nr a b c) = 0;  h✝ : (n + 1) % 3 = 0
    --> k : tree n (x - a / 2) y z (a / 2) b c + tree n (x + a / 2) y z (a / 2) b c = 0
    all_goals obtain ⟨k,l⟩ := Nat.add_eq_zero_iff.1 k
    --> k : tree n (x - a / 2) y z (a / 2) b c = 0;  l : tree n (x + a / 2) y z (a / 2) b c = 0
    · exact (sp p).elim (ih _ _ _ _ _ _ k · q r) (ih _ _ _ _ _ _ l · q r)
    --> h✝¹ : ¬(n + 1) % 3 = 0;  h✝ : (n + 1) % 3 = 1
    --> k✝ : tree n x (y - b / 2) z a (b / 2) c + tree n x (y + b / 2) z a (b / 2) c = 0
    --> k : tree n x (y - b / 2) z a (b / 2) c = 0;  l : tree n x (y + b / 2) z a (b / 2) c = 0
    · exact (sp q).elim (ih _ _ _ _ _ _ k p · r) (ih _ _ _ _ _ _ l p · r)
    --> h✝¹ : ¬(n + 1) % 3 = 0;  h✝ : ¬(n + 1) % 3 = 1
    --> k✝ : tree n x y (z - c / 2) a b (c / 2) + tree n x y (z + c / 2) a b (c / 2) = 0
    --> k : tree n x y (z - c / 2) a b (c / 2) = 0;  l : tree n x y (z + c / 2) a b (c / 2) = 0
    · exact (sp r).elim (ih _ _ _ _ _ _ k p q) (ih _ _ _ _ _ _ l p q)
lemma pw {v : Space} (g : Good v) : G 6 v+A 6 v ≤ ee+U v := by
  by_cases h : ‖v‖<40
  --> h : ‖v‖ < 40
  · have m (k) : ∃ i : ℕ, i<80 ∧ |v k-(i-39.5)| ≤ 0.5 := by
      obtain ⟨a,b⟩ := abs_lt.1 (show |v k|<40 from (PiLp.norm_apply_le v k).trans_lt h)
      --> a : -40 < v.ofLp k;  b : v.ofLp k < 40
      have p : 0 ≤ v k+40 := by linarith
      exact ⟨⌊v k+40⌋₊,(Nat.floor_lt p).2 (by push_cast; linarith),abs_le.2 ⟨by linarith [Nat.floor_le p],by linarith [Nat.lt_floor_add_one (v k+40)]⟩⟩
    obtain ⟨i,_,a⟩ := m 0; obtain ⟨j,_,b⟩ := m 1; obtain ⟨k,_,c⟩ := m 2
    --> i : ℕ;  left✝² : i < 80;  a : |v.ofLp 0 - (↑i - 39.5)| ≤ 0.5;  j : ℕ;  left✝¹ : j < 80
    --> b : |v.ofLp 1 - (↑j - 39.5)| ≤ 0.5;  k : ℕ;  left✝ : k < 80;  c : |v.ofLp 2 - (↑k - 39.5)| ≤ 0.5
    obtain ⟨t,ht,rfl,rfl,rfl⟩ : ∃ t, t<512000 ∧ t%80=i ∧ t/80%80=j ∧ t/6400=k := ⟨i+80*j+6400*k,by omega⟩
    exact trees H g _ _ _ _ _ _ _ (H.2.2.2.2.1 t ht) a b c
  --> h : ¬‖v‖ < 40
  have m (n) (hn : n ≤ 6) : G n v+A n v ≤ ∑ a∈range n,ZZ a/34 := by
    induction n with
    --> hn : 0 ≤ 6  ⊢ G 0 v + A 0 v ≤ ∑ a ∈ range 0, ZZ a / 34
    | zero => simp [G,A]
    | succ n ih =>
      --> ih : n ≤ 6 → G n v + A n v ≤ ∑ a ∈ range n, ZZ a / 34;  hn : n + 1 ≤ 6
      --> ⊢ G (n + 1) v + A (n + 1) v ≤ ∑ a ∈ range (n + 1), ZZ a / 34
      obtain ⟨-,-,-,-,z,-,b,c⟩ := H.1 n hn
      --> z : 0 < ZZ n;  b : pT n 1 < 34;  c : nr (XX n 0) (XX n 1) (XX n 2) ≤ 6
      have c : ‖vv (XX n)‖ ≤ 6 := by rw [nre]; /-> ⊢ nr ((vv (XX n)).ofLp 0) ((vv (XX n)).ofLp 1) ((vv (XX n)).ofLp 2) ≤ 6 -/ exact c
      have r : 34 ≤ ‖v-vv (XX n)‖ := by linarith [norm_sub_norm_le v (vv (XX n))]
      have l : pT n 1<rr n v := b.trans_le r
      have j := g n hn
      --> j : J n v ≤ if pT n 1 < rr n v then 0 else sl n (rr n v) ^ 2 / 2
      rw [if_pos l] at j
      --> j : J n v ≤ 0
      have e : th n (rr n v)=Real.pi/2 := by simp [th,te H hn l]
      have i := ih (by omega)
      --> i : G n v + A n v ≤ ∑ a ∈ range n, ZZ a / 34
      simp only [G,A,C,S,e,sum_range_succ,Real.cos_pi_div_two,Real.sin_pi_div_two] at i ⊢
      --> i : G n v + ∑ a ∈ range n, ZZ a / ‖v - vv (XX a)‖ ≤ ∑ a ∈ range n, ZZ a / 34
      --> ⊢ 0 ^ 2 * (kk n + -ZZ n / ‖v - vv (XX n)‖) + J n v + 1 ^ 2 * G n v + (∑ a ∈ range n, ZZ a / ‖v - vv (XX a)‖ + ZZ n / ‖v - vv (XX n)‖) ≤ ∑ a ∈ range n, ZZ a / 34 + ZZ n / 34
      linear_combination i+j+div_le_div_of_nonneg_left z.le (by norm_num) r
  have : 0 ≤ U v := sum_nonneg fun a ha => mul_nonneg (H.2.1 a (mem_range.1 ha)).1 (by apply softCoulomb_nonneg; /-> a : ℕ;  ha : a ∈ range 32  ⊢ 0 ≤ cm a -/ exact cm0 a)
  linarith [m 6 le_rfl,H.2.2.2.1]
theorem lower : loE ≤ quantity := by
  have R := regular_molecule 20 17 nuclei
  --> R : Regular (molecule 20 17 nuclei)
  refine R.le_groundEnergy_iff_states.2 fun ψ ⟨a,b,P,N⟩ => ?_
  --> ψ : (Fin 20 → Space) → ℝ;  x✝ : (molecule 20 17 nuclei).IsState ψ;  a : ContDiff ℝ (↑⊤) ψ
  --> b : HasCompactSupport ψ;  P : (molecule 20 17 nuclei).Allowed ψ
  --> N : ∫ (x : Fin 20 → Space), ψ x ^ 2 = 1  ⊢ loE ≤ (molecule 20 17 nuclei).energy ψ
  have T : Test ψ := ⟨a,b⟩
  obtain ⟨f,hf,h⟩ := op H 6 le_rfl
  --> f : ℕ → Space → ℝ;  hf : ∀ a < 6, Trial (f a) ∧ ∫ (x : Space), f a x ^ 2 ≤ 1
  --> h : ∀ (u : Space → ℝ), Trial u → 0 ≤ form₁ (G 6) u u + ∑ a ∈ range 6, ww a * (∫ (x : Space), f a x * u x) ^ 2
  have w0 (a) (ha : a∈range 6) : 0 ≤ ww a := mul_nonneg (H.1 a (mem_range.1 ha)).2.2.1 (by positivity)
  have F (s) := filling_squares (e:=0) (f:=f) s (by norm_num : 17 ≤ 20) P T (wG 6) (fun a ha => (hf a (mem_range.1 ha)).1.rapid) w0 (fun u hu => by simpa using h u hu.trial)
  --> F : ∀ (s : ℕ), (↑(spinCount 20 17 s) * 0 - ∑ a ∈ range 6, ww a * ∫ (y : Space), f a y ^ 2) * ∫ (x : Config 20), ψ x ^ 2 ≤ ∑ i with spin 17 i = s, ((∫ (x : Config 20), gradSqOf i ψ x) / 2 + ∫ (x : Config 20), G 6 (x i) * ψ x ^ 2)
  have k := add_spins (F 0) (F 1)
  --> k : ((↑(spinCount 20 17 0) * 0 - ∑ a ∈ range 6, ww a * ∫ (y : Space), f a y ^ 2) * ∫ (x : Config 20), ψ x ^ 2) + (↑(spinCount 20 17 1) * 0 - ∑ a ∈ range 6, ww a * ∫ (y : Space), f a y ^ 2) * ∫ (x : Config 20), ψ x ^ 2 ≤ ∑ i, ((∫ (x : Config 20), gradSqOf i ψ x) / 2 + ∫ (x : Config 20), G 6 (x i) * ψ x ^ 2)
  rw [N,sum_add_distrib] at k
  --> k : … * 1 + … * 1 ≤ ∑ x, (∫ (x_1 : Config 20), gradSqOf x ψ x_1) / 2 + ∑ x, ∫ (x_1 : Config 20), G 6 (x_1 x) * ψ x_1 ^ 2
  have l := sum_le_sum fun a ha => mul_le_of_le_one_right (w0 a ha) (hf a (mem_range.1 ha)).2
  --> l : ∑ i ∈ range 6, ww i * ∫ (x : Space), f i x ^ 2 ≤ ∑ i ∈ range 6, ww i
  have w := R.weight
  --> w : Weight (molecule 20 17 nuclei).potential
  have wg := wG 6
  --> wg : Weight (G 6)
  have I (i : Fin 20) : Integrable fun x : Config 20 => G 6 (x i)*ψ x^2 := by fun_prop
  have I2 := integrable_finsetSum univ fun i _ => I i
  --> I2 : Integrable (fun a => ∑ i, G 6 (a i) * ψ a ^ 2) volume
  have m : (∫ x, ((loE+2*∑ a∈range 6,ww a)*ψ x^2+∑ i,G 6 (x i)*ψ x^2)) ≤ ∫ x,(molecule 20 17 nuclei).potential x*ψ x^2 := by
    refine integral_mono_ae (Integrable.add (by fun_prop) I2) (by fun_prop) ?_
    --> ⊢ (fun x => …) ≤ᵐ[volume] fun x => …
    filter_upwards [ae_distinct,ae_all_iff.2 fun i : Fin 20 => ae_particle (good H) i] with x d g
    --> x : Fin 20 → Space;  d : ∀ (i j : Fin 20), i ≠ j → x i ≠ x j;  g : ∀ (i : Fin 20), Good (x i)
    --> ⊢ (loE + 2 * ∑ a ∈ range 6, ww a) * ψ x ^ 2 + ∑ i, G 6 (x i) * ψ x ^ 2 ≤ (molecule 20 17 nuclei).potential x * ψ x ^ 2
    rw [←sum_mul,←add_mul]
    --> ⊢ (loE + 2 * ∑ a ∈ range 6, ww a + ∑ i, G 6 (x i)) * ψ x ^ 2 ≤ (molecule 20 17 nuclei).potential x * ψ x ^ 2
    refine mul_le_mul_of_nonneg_right ?_ (sq_nonneg _)
    --> ⊢ loE + 2 * ∑ a ∈ range 6, ww a + ∑ i, G 6 (x i) ≤ (molecule 20 17 nuclei).potential x
    have o := (onsager_clouds x (w:=fun _ => cw) (fun _ => H.2.2.1) (range 32) cq (fun a => vv (cp a)) (v:=cv) fun a ha => (H.2.1 a (mem_range.1 ha)).2).trans (sum_le_sum fun i _ => sum_le_sum fun j hj => softCoulomb_le _ (norm_pos_iff.2 (sub_ne_zero.2 (d i j (mem_Iio.1 hj).ne'))))
    --> o : ∑ i, (∑ a ∈ range 32, cq a * softCoulomb (1 / √(cw + cv a)) ‖x i - vv (cp a)‖ - 1 / √(2 * Real.pi * cw)) - (∑ a ∈ range 32, ∑ b ∈ range 32, cq a * softCoulomb (1 / √(cv a + cv b)) ‖vv (cp a) - vv (cp b)‖ * cq b) / 2 ≤ ∑ i, ∑ i_1 < i, 1 / ‖x i - x i_1‖
    have e : hart=∑ a∈range 32,∑ b∈range 32,cq a*softCoulomb (1/√(cv a+cv b)) ‖vv (cp a)-vv (cp b)‖*cq b := by
      simp only [hart,soe,nre]; /-> ⊢ ∑ x ∈ range 32, ∑ x_1 ∈ range 32, cq x * softCoulomb (1 / √(cv x + cv x_1)) (nr (cp x 0 - cp x_1 0) (cp x 1 - cp x_1 1) (cp x 2 - cp x_1 2)) * cq x_1 = ∑ x ∈ range 32, ∑ x_1 ∈ range 32, cq x * softCoulomb (1 / √(cv x + cv x_1)) (nr ((vv (cp x) - vv (cp x_1)).ofLp 0) ((vv (cp x) - vv (cp x_1)).ofLp 1) ((vv (cp x) - vv (cp x_1)).ofLp 2)) * cq x_1 -/ rfl
    have p := sum_le_sum (s:=univ) fun i _ => pw H (g i)
    --> p : ∑ i, (G 6 (x i) + A 6 (x i)) ≤ ∑ i, (ee + U (x i))
    rw [←e] at o
    --> o : … - hart / 2 ≤ ∑ i, ∑ i_1 < i, 1 / ‖x i - x i_1‖
    simp only [molecule,coulomb,nuc_sum,rep_eq,loE,A,U,cm,sum_add_distrib,sum_sub_distrib,sum_const,card_univ,Fintype.card_fin,nsmul_eq_mul,Nat.cast_ofNat] at o p ⊢
    --> o : ∑ x_1, ∑ a ∈ range 32, cq a * softCoulomb (1 / √(cw + cv a)) ‖x x_1 - vv (cp a)‖ - 20 * (1 / √(2 * Real.pi * cw)) - hart / 2 ≤ ∑ i, ∑ i_1 < i, 1 / ‖x i - x i_1‖
    --> p : ∑ x_1, G 6 (x x_1) + ∑ x_1, ∑ a ∈ range 6, ZZ a / ‖x x_1 - vv (XX a)‖ ≤ 20 * ee + ∑ x_1, ∑ a ∈ range 32, cq a * softCoulomb (1 / √(cw + cv a)) ‖x x_1 - vv (cp a)‖
    --> ⊢ rep - hart / 2 - 20 * (ee + 1 / √(2 * Real.pi * cw)) - 2 * ∑ a ∈ range 6, ww a + 2 * ∑ a ∈ range 6, ww a + ∑ i, G 6 (x i) ≤ ∑ x_1, ∑ j < x_1, 1 / ‖x x_1 - x j‖ - ∑ x_1, ∑ a ∈ range 6, ZZ a / ‖x x_1 - vv (XX a)‖ + rep
    linarith
  rw [integral_add (by fun_prop) I2,integral_const_mul,N,integral_finsetSum _ fun i _ => I i] at m
  --> m : (loE + 2 * ∑ a ∈ range 6, ww a) * 1 + ∑ i, ∫ (a : Config 20), G 6 (a i) * ψ a ^ 2 ≤ …
  rw [energy_eq w T.trial]
  --> ⊢ loE ≤ ∑ i, (∫ (x : Config 20), gradSqOf i ψ x) / (2 * (molecule 20 17 nuclei).mass i) + ∫ (x : Fin 20 → Space), (molecule 20 17 nuclei).potential x * ψ x ^ 2
  simp only [show ∀ i,(molecule 20 17 nuclei).mass i=1 from fun _ => rfl,mul_one]
  --> ⊢ loE ≤ ∑ x, (∫ (x_1 : Config 20), gradSqOf x ψ x_1) / 2 + …
  linarith
end
end LL
end

-- Module Up
def Up.Facts : Prop :=
  (∀ «p» : ℕ, «p» < (92 : ℕ) → ((0 : ℝ) < (Numerics.«ga» «p»))) ∧
  (∀ «s» : ℕ, «s» < (2 : ℕ) → (∀ «i» : ℕ, «i» < (17 : ℕ) → ((0 : ℝ) < (Numerics.«gW» «s» «i» «i»)))) ∧
  True
section
section
open QM Numerics Finset
noncomputable def bas (p : ℕ) := gto (ga p) (vv (gA p)) 0
theorem upper (h : Up.Facts) : quantity ≤ upE := by
  obtain ⟨ha,hw,-⟩ := h
  --> ha : ∀ p < 92, 0 < ga p;  hw : ∀ s < 2, ∀ i < 17, 0 < gW s i i
  have hb : ∀ p<92, Trial (bas p) := fun p hp => by have := ha p hp; unfold bas; /-> p : ℕ;  hp : p < 92;  this : 0 < ga p  ⊢ Trial (gto (ga p) (vv (gA p)) 0) -/ fun_prop (disch := assumption)
  have pp {p q} (hp : p<92) (hq : q<92) := add_pos (ha p hp) (ha q hq)
  --> pp : ∀ {p q : ℕ}, p < 92 → q < 92 → 0 < ga p + ga q
  have o (s n) (hs : s<2) (hn : n≤17) : Orbitals n (combine 92 bas (gU s)) := by
    refine orbitals_of_gramSchmidt hb gS (gC s) (gW s) ?_ ?_ ?_ (fun i hi => hw s hs i (by omega))
    --> ⊢ ∀ p < 92, ∀ q < 92, ∫ (y : Space), bas p y * bas q y = gS p q
    · intro p hp q hq
      --> p : ℕ;  hp : p < 92;  q : ℕ;  hq : q < 92
      rw [bas,bas,gto_overlap (pp hp hq)]
      --> ⊢ ∏ k, qm_overlap (ga p) ((vv (gA p)).ofLp k) (0 k) (ga q) ((vv (gA q)).ofLp k) (0 k) = gS p q
      simp [gS,prod_range_succ,Fin.prod_univ_three,vv]
    --> ⊢ ∀ j < n, ∀ i ≤ j, gW s i j = ∑ p ∈ range 92, gC s j p * ∑ q ∈ range 92, gS p q * gC s i q - ∑ k ∈ range i, gW s k j * gW s k i / gW s k k
    · intro j _ i _
      --> j : ℕ;  a✝¹ : j < n;  i : ℕ;  a✝ : i ≤ j
      rw [gW]; try simp only [Finset.sum_range (n:=i)]
    --> ⊢ ∀ (i p : ℕ), gU s i p = (gC s i p - ∑ k ∈ range i, gW s k i / √(gW s k k) * gU s k p) / √(gW s i i)
    · intro i p
      --> i p : ℕ
      rw [gU]; try simp only [Finset.sum_range (n:=i)]
  have a := o 0 17 (by omega) le_rfl
  --> a : Orbitals 17 (combine 92 bas (gU 0))
  have b := o 1 3 (by omega) (by omega)
  --> b : Orbitals 3 (combine 92 bas (gU 1))
  obtain ⟨t,p,n⟩ := occupy_spec (N:=20) a b rfl
  --> t : Trial (occupy 20 17 (combine 92 bas (gU 0)) (combine 92 bas (gU 1)))
  --> p : Pauli 17 (occupy 20 17 (combine 92 bas (gU 0)) (combine 92 bas (gU 1)))
  --> n : ∫ (x : Config 20), occupy 20 17 (combine 92 bas (gU 0)) (combine 92 bas (gU 1)) x ^ 2 = 1
  refine (regular_molecule 20 17 nuclei).groundEnergy_le ((smoothable_pauli 17).admits t p) (by rw [n]; simp) (le_of_eq ?_)
  --> ⊢ (molecule 20 17 nuclei).energy (occupy 20 17 (combine 92 bas (gU 0)) (combine 92 bas (gU 1))) = upE * ∫ (x : Config 20), occupy 20 17 (combine 92 bas (gU 0)) (combine 92 bas (gU 1)) x ^ 2
  rw [n,mul_one,←form_self,(elements_molecule 20 17 nuclei).density (P:=dP) (Q:=dQ) hb a b rfl (fun _ _ => rfl) (fun _ _ => rfl),rep_eq,upE]
  refine congrArg₂ (·+·) (congrArg (rep+·) ?_) (congrArg (·/(2:ℝ)) ?_)
  --> ⊢ ∑ p ∈ range 92, ∑ q ∈ range 92, (dP p q + dQ p q) * form₁ (fun y => -(List.map (fun n => n.1 / ‖y - n.2‖) nuclei).sum) (bas p) (bas q) = ∑ p ∈ range 92, ∑ q ∈ range 92, (dP p q + dQ p q) * (∑ k ∈ range 3, gT p q k / 2 - ∑ a ∈ range 6, ZZ a * gV p q a)
  · refine sum_congr rfl fun p hp => sum_congr rfl fun q hq => congrArg _ ?_
    --> p : ℕ;  hp : p ∈ range 92;  q : ℕ;  hq : q ∈ range 92
    --> ⊢ … = ∑ k ∈ range 3, gT p q k / 2 - ∑ a ∈ range 6, ZZ a * gV p q a
    rw [mem_range] at hp hq
    --> hp : p < 92;  hq : q < 92
    have t1 := hb p hp
    --> t1 : Trial (bas p)
    have t2 := hb q hq
    --> t2 : Trial (bas q)
    simp only [nuc_sum]
    --> ⊢ form₁ (fun y => -∑ a ∈ range 6, ZZ a / ‖y - vv (XX a)‖) (bas p) (bas q) = …
    rw [form₁_eq (by fun_prop) t1 t2,sub_eq_add_neg]
    --> ⊢ ∑ k, (∫ (x : Space), pd (unit k) (bas p) x * pd (unit k) (bas q) x) / 2 + ∫ (x : Space), (-∑ a ∈ range 6, ZZ a / ‖x - vv (XX a)‖) * (bas p x * bas q x) = ∑ k ∈ range 3, gT p q k / 2 + -∑ a ∈ range 6, ZZ a * gV p q a
    refine congrArg₂ (·+·) ?_ ?_
    --> ⊢ ∑ k, (∫ (x : Space), pd (unit k) (bas p) x * pd (unit k) (bas q) x) / 2 = ∑ k ∈ range 3, gT p q k / 2
    · simp only [bas,gto_slopes (pp hp hq)]
      --> ⊢ ∑ x, (∏ x_1, if x_1 = x then qm_slopes (ga p) ((vv (gA p)).ofLp x_1) (0 x_1) (ga q) ((vv (gA q)).ofLp x_1) (0 x_1) else qm_overlap (ga p) ((vv (gA p)).ofLp x_1) (0 x_1) (ga q) ((vv (gA q)).ofLp x_1) (0 x_1)) / 2 = ∑ k ∈ range 3, gT p q k / 2
      simp [gT,prod_range_succ,sum_range_succ,Fin.prod_univ_three,Fin.sum_univ_three,vv]
    --> ⊢ … = -∑ a ∈ range 6, ZZ a * gV p q a
    · have v (a) : gV p q a = ∫ x, 1/‖x-vv (XX a)‖*(bas p x*bas q x) := by
        rw [bas,bas,gto_coulomb (pp hp hq)]
        --> ⊢ gV p q a = 2 * Real.pi / (ga p + ga q) * hermiteSum (ga p) (vv (gA p)) 0 (ga q) (vv (gA q)) 0 fun t => hermiteCoulomb 0 (ga p + ga q) t (productCentre (ga p) (vv (gA p)) (ga q) (vv (gA q)) - vv (XX a))
        simp [gV,gK,gP,hermiteSum,hermiteCoulomb_eq,productCentre,vv,prod_range_succ,mul_assoc]
      simp only [v,neg_mul,integral_neg,sum_mul,←integral_const_mul]
      --> ⊢ -∫ (a : Space), ∑ i ∈ range 6, ZZ i / ‖a - vv (XX i)‖ * (bas p a * bas q a) = -∑ x ∈ range 6, ∫ (a : Space), ZZ x * (1 / ‖a - vv (XX x)‖ * (bas p a * bas q a))
      rw [integral_finsetSum _ (by intros; /-> a✝ : i✝ ∈ range 6  ⊢ Integrable (fun a => ZZ i✝ / ‖a - vv (XX i✝)‖ * (bas p a * bas q a)) volume -/ fun_prop)]
      --> ⊢ -∑ i ∈ range 6, ∫ (a : Space), … = …
      simp only [div_eq_mul_inv,mul_assoc,one_mul]
  --> ⊢ ∑ p ∈ range 92, ∑ q ∈ range 92, ∑ r ∈ range 92, ∑ s ∈ range 92, ((dP p q + dQ p q) * (dP r s + dQ r s) - dP p s * dP q r - dQ p s * dQ q r) * ∫ (y : Space) (z : Space), (bas p * bas q) y * (bas r * bas s) z / ‖y - z‖ = ∑ p ∈ range 92, ∑ q ∈ range 92, ∑ r ∈ range 92, ∑ s ∈ range 92, ((dP p q + dQ p q) * (dP r s + dQ r s) - dP p s * dP q r - dQ p s * dQ q r) * gG p q r s
  · refine sum_congr rfl fun p hp => sum_congr rfl fun q hq => sum_congr rfl fun r hr => sum_congr rfl fun s hs => congrArg _ ?_
    --> p : ℕ;  hp : p ∈ range 92;  q : ℕ;  hq : q ∈ range 92;  r : ℕ;  hr : r ∈ range 92;  s : ℕ
    --> hs : s ∈ range 92
    --> ⊢ ∫ (y : Space) (z : Space), (bas p * bas q) y * (bas r * bas s) z / ‖y - z‖ = gG p q r s
    rw [mem_range] at hp hq hr hs
    --> hp : p < 92;  hq : q < 92;  hr : r < 92;  hs : s < 92
    simp only [Pi.mul_apply,bas]
    --> ⊢ ∫ (y : Space) (z : Space), gto (ga p) (vv (gA p)) 0 y * gto (ga q) (vv (gA q)) 0 y * (gto (ga r) (vv (gA r)) 0 z * gto (ga s) (vv (gA s)) 0 z) / ‖y - z‖ = gG p q r s
    rw [gto_repulsion (pp hp hq) (pp hr hs)]
    simp [gG,gK,gP,hermiteSum,hermiteCoulomb_eq,productCentre,vv,prod_range_succ,mul_assoc]
end
end

-- Module Main
def Main.Facts : Prop :=
  ((-(175.8381 : ℝ)) ≤ Numerics.«loE») ∧
  (Numerics.«upE» < (-(121.4659 : ℝ))) ∧
  True
theorem Facts.Lo (h : _root_.Facts) : Lo.Facts :=
  ⟨h.1, h.2.1, h.2.2.1, h.2.2.2.1, h.2.2.2.2.1, trivial⟩
theorem Facts.Up (h : _root_.Facts) : Up.Facts :=
  ⟨h.2.2.2.2.2.1, h.2.2.2.2.2.2.1, trivial⟩
theorem Facts.Main (h : _root_.Facts) : Main.Facts :=
  ⟨h.2.2.2.2.2.2.2.1, h.2.2.2.2.2.2.2.2.1, trivial⟩
section
theorem main : Facts → Claim (-175.8381) ∧ ¬Claim (-121.4659) := fun h => by
  --> ⊢ Claim (-175.8381) ∧ ¬Claim (-121.4659)
  have a := LL.lower h.Lo
  --> a : Numerics.loE ≤ quantity
  have b := upper h.Up
  --> b : quantity ≤ Numerics.upE
  obtain ⟨c,d,-⟩ := h.Main
  --> c : -175.8381 ≤ Numerics.loE;  d : Numerics.upE < -121.4659
  unfold Claim
  --> ⊢ -175.8381 ≤ quantity ∧ ¬-121.4659 ≤ quantity
  exact ⟨by linarith,by linarith⟩
end
```
